# Positron affinity of BeLi₂H₂: bounds proved in Lean

## Problem

I want rigorous lower and upper bounds on the amount, in hartree, by which adding a positron reduces the lowest energy of the cluster BeLi₂H₂. The lowest energy is the infimum of the spectrum, whether or not the particles stay together. The nuclei are fixed. The Hamiltonian is the nonrelativistic Coulomb one for point charges, with no other interaction. Energies include the repulsion of the fixed nuclei. The Lean file below gives their positions in bohr, and the masses in electron masses. Any total spin is allowed: the file shares identical particles evenly among their spin projections, which loses no energy level.

## Result

The exact value is between 0.0 and 72.000000001.

## The claim in Lean 4

```lean
import Mathlib

open MeasureTheory

abbrev Space := EuclideanSpace ℝ (Fin 3)

/-- `N` quantum particles: their masses, their potential energy, and a condition on their wave function. -/
structure Particles (N : ℕ) where
  mass : Fin N → ℝ
  potential : (Fin N → Space) → ℝ
  Allowed : ((Fin N → Space) → ℝ) → Prop

def Particles.IsState {N : ℕ} (S : Particles N) (ψ : (Fin N → Space) → ℝ) : Prop :=
  ContDiff ℝ (⊤ : ℕ∞) ψ ∧ HasCompactSupport ψ ∧ S.Allowed ψ ∧ ∫ x, ψ x ^ 2 = 1

noncomputable def kinetic {N : ℕ} (mass : Fin N → ℝ) (ψ : (Fin N → Space) → ℝ)
    (x : Fin N → Space) : ℝ :=
  ∑ i, ∑ k, fderiv ℝ ψ x (Pi.single i (EuclideanSpace.single k 1)) ^ 2 / (2 * mass i)

noncomputable def Particles.energy {N : ℕ} (S : Particles N) (ψ : (Fin N → Space) → ℝ) : ℝ :=
  ∫ x, (kinetic S.mass ψ x + S.potential x * ψ x ^ 2)

noncomputable def Particles.groundEnergy {N : ℕ} (S : Particles N) : ℝ :=
  sInf (S.energy '' {ψ | S.IsState ψ})

/-- The Pauli principle for electrons, of which the first `up` have spin up and the rest spin down. -/
def Pauli {N : ℕ} (up : ℕ) (ψ : (Fin N → Space) → ℝ) : Prop :=
  ∀ i j : Fin N, i ≠ j → (i.val < up ↔ j.val < up) → ∀ x, ψ (x ∘ Equiv.swap i j) = -ψ x

/-- The Coulomb energy of electrons at `x`, among nuclei given as (charge, position). -/
noncomputable def coulomb {N : ℕ} (nuclei : List (ℝ × Space)) (x : Fin N → Space) : ℝ :=
  ∑ i, ((∑ j ∈ Finset.Iio i, 1 / ‖x i - x j‖) - (nuclei.map fun n => n.1 / ‖x i - n.2‖).sum)

/-- The Coulomb repulsion of the nuclei, with each pair counted once. -/
noncomputable def nuclearRepulsion : List (ℝ × Space) → ℝ
  | [] => 0
  | n :: rest => (rest.map fun m => n.1 * m.1 / ‖n.2 - m.2‖).sum + nuclearRepulsion rest

/-- `N` electrons, `up` of them with spin up, among fixed nuclei. -/
noncomputable def molecule (N up : ℕ) (nuclei : List (ℝ × Space)) : Particles N where
  mass _ := 1
  potential x := coulomb nuclei x + nuclearRepulsion nuclei
  Allowed := Pauli up

/-- The same particles, with a further condition on their wave function. -/
def Particles.restrict {N : ℕ} (S : Particles N) (P : ((Fin N → Space) → ℝ) → Prop) : Particles N :=
  { S with Allowed := fun ψ => S.Allowed ψ ∧ P ψ }

/-- The same particles, with `V` added to their potential energy. -/
def Particles.perturb {N : ℕ} (S : Particles N) (V : (Fin N → Space) → ℝ) : Particles N :=
  { S with potential := fun x => S.potential x + V x }

/-- The energy levels, by the min-max principle. They are counted from 0, with multiplicity. -/
noncomputable def Particles.level {N : ℕ} (S : Particles N) (k : ℕ) : ℝ :=
  sInf {E | ∃ ψ : Fin (k + 1) → (Fin N → Space) → ℝ, ∀ c : Fin (k + 1) → ℝ, ∑ a, c a ^ 2 = 1 →
    S.IsState (∑ a, c a • ψ a) ∧ S.energy (∑ a, c a • ψ a) ≤ E}

noncomputable def mean {N : ℕ} (f ψ : (Fin N → Space) → ℝ) : ℝ :=
  ∫ x, f x * ψ x ^ 2

/-- The value of `A` in the ground state, or its least value if there are several: the lower limit of
`A ψ` as the energy of `ψ` tends to the lowest. -/
noncomputable def Particles.groundValue {N : ℕ} (S : Particles N) (A : ((Fin N → Space) → ℝ) → ℝ) : ℝ :=
  sSup {a | ∃ ε > 0, ∀ ψ, S.IsState ψ → S.energy ψ ≤ S.groundEnergy + ε → a ≤ A ψ}

/-- Moving point charges, among any fixed nuclei. Particles with the same label are identical and have
the same spin projection. They are bosons if that label is in `bosons`, and otherwise fermions. -/
noncomputable def moving (N : ℕ) (mass charge : Fin N → ℝ) (label : Fin N → ℕ) (bosons : List ℕ)
    (fixed : List (ℝ × Space)) : Particles N where
  mass := mass
  potential x := (∑ i, ((∑ j ∈ Finset.Iio i, charge i * charge j / ‖x i - x j‖) +
    (fixed.map fun n => charge i * n.1 / ‖x i - n.2‖).sum)) + nuclearRepulsion fixed
  Allowed ψ := ∀ i j, i ≠ j → label i = label j →
    ∀ x, ψ (x ∘ Equiv.swap i j) = if label i ∈ bosons then ψ x else -ψ x

noncomputable def nuclei : List (ℝ × Space) :=
  [(4, !₂[0, 0, -1.468]), (3, !₂[2.898, 0, 1.754]), (3, !₂[-2.898, 0, 1.754]),
   (1, !₂[2.465, 0, -2.326]), (1, !₂[-2.465, 0, -2.326])]

noncomputable def particles : Particles 13 :=
  moving 13
    (mass := ![1, 1, 1, 1, 1, 1, 1, 1, 1, 1, 1, 1, 1])
    (charge := ![-1, -1, -1, -1, -1, -1, -1, -1, -1, -1, -1, -1, 1])
    (label := ![0, 0, 0, 0, 0, 0, 1, 1, 1, 1, 1, 1, 2])
    (bosons := []) (fixed := nuclei)

noncomputable def quantity : ℝ :=
  (molecule 12 6 nuclei).groundEnergy - particles.groundEnergy

def Claim (bound : ℝ) : Prop :=
  bound ≤ quantity
```

No numerical facts are assumed, so `Facts` below is just `True`.

## Proof

Comments that start with `-->` or `/->` are Lean's own output: what is new in the first goal and its hypotheses before the next tactic, apart from very long entries. In them, … is a subterm that hasn't changed since that goal or hypothesis was last shown.

```lean
noncomputable section
open Filter Topology
abbrev X (n : ℕ) := Fin n → Space
abbrev ee (k : Fin 3) : Space := EuclideanSpace.single k 1
section
variable {n : ℕ} {f : X n → ℝ}
structure G (f : X n → ℝ) : Prop where
  s : ContDiff ℝ (⊤:ℕ∞) f
  c : HasCompactSupport f
lemma G.i (h : G f) {g : X n → ℝ} (c : Continuous g) : Integrable fun x => g x*f x :=
  (c.mul h.s.continuous).integrable_of_hasCompactSupport h.c.mul_left
lemma G.w (h : G f) {g : X n → ℝ} (c : Continuous g) : Integrable fun x => g x*f x^2 := by
  simpa [sq,mul_assoc] using h.i (c.mul h.s.continuous)
lemma G.q (h : G f) : Integrable fun x => f x^2 := by simpa [sq] using h.i h.s.continuous
lemma G.d (h : G f) (v) : G fun x => fderiv ℝ f x v :=
  ⟨(h.s.fderiv_right (by simp)).clm_apply contDiff_const,h.c.fderiv_apply ℝ v⟩
lemma ric (h : G f) {F : X n → ℝ} (s : ContDiff ℝ 1 F) (v) :
    ∫ x, (fderiv ℝ F x v-F x^2)*f x^2 ≤ ∫ x, fderiv ℝ f x v^2 := by
  have c := s.continuous
  --> c : Continuous F
  have c' : Continuous fun x => fderiv ℝ F x v := (s.continuous_fderiv (by simp)).clm_apply continuous_const
  have d := h.s.differentiable (by simp)
  --> d : Differentiable ℝ f
  have e (x) : fderiv ℝ (fun x => f x^2) x v = 2*fderiv ℝ f x v*f x := by
    rw [((d x).hasFDerivAt.pow 2).fderiv]; simp; /-> ⊢ 2 * f x * (fderiv ℝ f x) v = 2 * (fderiv ℝ f x) v * f x -/ ring
  have i : Integrable fun x => F x*fderiv ℝ (fun x => f x^2) x v := by
    simp only [e,←mul_assoc]
    --> ⊢ Integrable (fun x => F x * 2 * (fderiv ℝ f x) v * f x) volume
    exact h.i ((c.mul continuous_const).mul (h.d v).s.continuous)
  have p := integral_mul_fderiv_eq_neg_fderiv_mul_of_integrable (h.w c') i (h.w c)
    (fun x _ => s.differentiable (by simp) x) (fun x _ => (d x).pow 2)
  --> p : ∫ (x : X n), F x * (fderiv ℝ (fun x => f x ^ 2) x) v = -∫ (x : X n), (fderiv ℝ F x) v * f x ^ 2
  have m := integral_mono (h.w (g:=fun x => fderiv ℝ F x v-F x^2) (c'.sub (c.pow 2))) ((h.d v).q.add (i.add (h.w c'))) (fun x => by
    --> x : X n
    --> ⊢ … ≤ ((fun x => (fderiv ℝ f x) v ^ 2) + ((fun x => F x * (fderiv ℝ (fun x => f x ^ 2) x) v) + fun x => (fderiv ℝ F x) v * f x ^ 2)) x
    simp only [Pi.add_apply,e]; /-> ⊢ … ≤ (fderiv ℝ f x) v ^ 2 + (F x * (2 * (fderiv ℝ f x) v * f x) + (fderiv ℝ F x) v * f x ^ 2) -/ nlinarith [sq_nonneg (fderiv ℝ f x v+F x*f x)])
  --> m : ∫ (x : X n), ((fderiv ℝ F x) v - F x ^ 2) * f x ^ 2 ≤ ∫ (x : X n), ((fun x => (fderiv ℝ f x) v ^ 2) + ((fun x => F x * (fderiv ℝ (fun x => f x ^ 2) x) v) + fun x => (fderiv ℝ F x) v * f x ^ 2)) x
  rw [integral_add' (h.d v).q (i.add (h.w c')),integral_add' i (h.w c')] at m
  --> m : … ≤ (∫ (a : X n), (fderiv ℝ f a) v ^ 2) + ((∫ (a : X n), F a * (fderiv ℝ (fun x => f x ^ 2) a) v) + ∫ (a : X n), (fderiv ℝ F a) v * f a ^ 2)
  linarith
def K (f : X n → ℝ) (i : Fin n) := ∑ k, ∫ x, fderiv ℝ f x (Pi.single i (ee k))^2
def Y (i : Fin n) (y : X n → Space) := ContDiff ℝ 1 y ∧ ∀ x (t:ℝ) (v:Space), y (x+t • (Pi.single i v : X n))=y x+t • v
lemma y1 (i : Fin n) (c) : Y i fun x => x i-c := ⟨by fun_prop,by intros; simp; /-> x✝ : X n;  t✝ : ℝ  ⊢ x✝ i + t✝ • v✝ - c = x✝ i - c + t✝ • v✝ -/ abel⟩
lemma y2 {i j : Fin n} (h : j≠i) : Y i fun x => x i-x j := ⟨by fun_prop,by intros; simp [h]; /-> x✝ : X n;  t✝ : ℝ;  v✝ : Space  ⊢ x✝ i + t✝ • v✝ - x✝ j = x✝ i - x✝ j + t✝ • v✝ -/ abel⟩
lemma reg (h : G f) {i y} (hy : Y (n:=n) i y) {a e : ℝ} (ha : 0<a) (he : 0<e) :
    2*a*∫ x, ‖y x‖/(‖y x‖^2+e)*f x^2 ≤ K f i+a^2*∫ x, f x^2 := by
  let s x := √(‖y x‖^2+e)
  have sp (x) : 0<s x := by positivity
  have ss : ContDiff ℝ 1 s := ((hy.1.norm_sq ℝ).add contDiff_const).sqrt fun x => by positivity
  let F (k : Fin 3) x := a*y x k/s x
  have fs (k) : ContDiff ℝ 1 (F k) := (contDiff_const.mul (contDiff_euclidean.1 hy.1 k)).div ss fun x => (sp x).ne'
  have d (k x) : fderiv ℝ (F k) x (Pi.single i (ee k))-F k x^2=a/s x-(a/s x+a^2)*(y x k^2/s x^2) := by
    have A := ((fs k).differentiable (by simp) x).hasFDerivAt.hasLineDerivAt (Pi.single i (ee k))
    --> A : HasLineDerivAt ℝ (F k) ((fderiv ℝ (F k) x) (Pi.single i (ee k))) x (Pi.single i (ee k))
    have t := hasDerivAt_id' (0:ℝ)
    --> t : HasDerivAt (fun x => x) 1 0
    have B := ((t.const_add (y x k)).const_mul a).fun_div
      ((((t.smul_const (ee k)).const_add (y x)).norm_sq.add_const e).sqrt (by positivity)) (by positivity)
    --> B : HasDerivAt (fun y_1 => a * ((y x).ofLp k + y_1) / √(‖y x + y_1 • ee k‖ ^ 2 + e)) ((a * 1 * √(‖y x + 0 • ee k‖ ^ 2 + e) - a * ((y x).ofLp k + 0) * (2 * inner ℝ (y x + 0 • ee k) (1 • ee k) / (2 * √(‖y x + 0 • ee k‖ ^ 2 + e)))) / √(‖y x + 0 • ee k‖ ^ 2 + e) ^ 2) 0
    rw [HasDerivAt.unique A (B.congr_of_eventuallyEq (.of_forall fun t => by simp [F,s,hy.2]))]
    --> ⊢ (a * 1 * √(‖y x + 0 • ee k‖ ^ 2 + e) - a * ((y x).ofLp k + 0) * (2 * inner ℝ (y x + 0 • ee k) (1 • ee k) / (2 * √(‖y x + 0 • ee k‖ ^ 2 + e)))) / √(‖y x + 0 • ee k‖ ^ 2 + e) ^ 2 - F k x ^ 2 = …
    have u : √(‖y x‖^2+e)=s x := rfl
    have := sp x
    --> this : 0 < s x
    simp [u,F,EuclideanSpace.inner_single_right]
    --> ⊢ (a * s x - a * (y x).ofLp k * (2 * (y x).ofLp k / (2 * s x))) / s x ^ 2 - (a * (y x).ofLp k / s x) ^ 2 = …
    field_simp; /-> ⊢ s x ^ 2 - (y x).ofLp k ^ 2 - a * s x * (y x).ofLp k ^ 2 = s x ^ 2 - (y x).ofLp k ^ 2 * (1 + a * s x) -/ ring
  have I (k) : Integrable fun x => (fderiv ℝ (F k) x (Pi.single i (ee k))-F k x^2)*f x^2 :=
    h.w ((((fs k).continuous_fderiv (by simp)).clm_apply continuous_const).sub ((fs k).continuous.pow 2))
  have c := hy.1.continuous
  --> c : Continuous y
  have J := (h.w (g:=fun x => ‖y x‖/(‖y x‖^2+e)) (c.norm.div (by fun_prop) fun x => by positivity)).const_mul (2*a)
  --> J : Integrable (fun x => 2 * a * (‖y x‖ / (‖y x‖ ^ 2 + e) * f x ^ 2)) volume
  rw [←sub_le_iff_le_add,←integral_const_mul,←integral_const_mul,←integral_sub J (h.q.const_mul _)]
  --> ⊢ ∫ (a_1 : X n), 2 * a * (‖y a_1‖ / (‖y a_1‖ ^ 2 + e) * f a_1 ^ 2) - a ^ 2 * f a_1 ^ 2 ≤ K f i
  refine le_trans ?_ (Finset.sum_le_sum fun k _ => ric h (fs k) _)
  --> ⊢ … ≤ ∑ i_1, ∫ (x : X n), ((fderiv ℝ (F i_1) x) (Pi.single i (ee i_1)) - F i_1 x ^ 2) * f x ^ 2
  rw [←integral_finset_sum _ fun k _ => I k]
  --> ⊢ … ≤ ∫ (a : X n), ∑ i_1, ((fderiv ℝ (F i_1) a) (Pi.single i (ee i_1)) - F i_1 a ^ 2) * f a ^ 2
  refine integral_mono (J.sub (h.q.const_mul _)) (integrable_finset_sum _ fun k _ => I k) fun x => ?_
  --> x : X n
  --> ⊢ 2 * a * (‖y x‖ / (‖y x‖ ^ 2 + e) * f x ^ 2) - a ^ 2 * f x ^ 2 ≤ ∑ i_1, ((fderiv ℝ (F i_1) x) (Pi.single i (ee i_1)) - F i_1 x ^ 2) * f x ^ 2
  have p := sp x
  --> p : 0 < s x
  have q : s x^2=‖y x‖^2+e := Real.sq_sqrt (by positivity)
  have u : ‖y x‖^2/s x^2≤1 := by rw [div_le_one (by positivity)]; /-> ⊢ ‖y x‖ ^ 2 ≤ s x ^ 2 -/ linarith
  have r : ‖y x‖≤ s x := Real.le_sqrt_of_sq_le (by linarith)
  have v : ‖y x‖/s x^2≤1/s x := by rw [div_le_div_iff₀ (by positivity) p]; /-> ⊢ ‖y x‖ * s x ≤ 1 * s x ^ 2 -/ nlinarith
  rw [EuclideanSpace.norm_sq_eq] at u
  --> u : (∑ i, ‖(y x).ofLp i‖ ^ 2) / s x ^ 2 ≤ 1
  simp only [d,←q,Fin.sum_univ_three,Real.norm_eq_abs,sq_abs] at u ⊢
  --> u : ((y x).ofLp 0 ^ 2 + (y x).ofLp 1 ^ 2 + (y x).ofLp 2 ^ 2) / s x ^ 2 ≤ 1
  --> ⊢ 2 * a * (‖y x‖ / s x ^ 2 * f x ^ 2) - a ^ 2 * f x ^ 2 ≤ (a / s x - (a / s x + a ^ 2) * ((y x).ofLp 0 ^ 2 / s x ^ 2)) * f x ^ 2 + (a / s x - (a / s x + a ^ 2) * ((y x).ofLp 1 ^ 2 / s x ^ 2)) * f x ^ 2 + (a / s x - (a / s x + a ^ 2) * ((y x).ofLp 2 ^ 2 / s x ^ 2)) * f x ^ 2
  linear_combination ((a/s x+a^2)*f x^2)*u+(2*a*f x^2)*v
lemma hyd (h : G f) {i y} (hy : Y (n:=n) i y) {a : ℝ} (ha : 0<a) :
    Integrable (fun x => f x^2/‖y x‖) ∧ ∫ x, f x^2/‖y x‖ ≤ (K f i+a^2*∫ x, f x^2)/(2*a) := by
  have c := hy.1.continuous
  --> c : Continuous y
  let u (m:ℕ) x := ‖y x‖/(‖y x‖^2+1/(m+1))*f x^2
  have I (m) : Integrable (u m) := h.w (c.norm.div (by fun_prop) fun x => by positivity)
  have T (x) : Tendsto (u · x) atTop (𝓝 (f x^2/‖y x‖)) := by
    by_cases z : ‖y x‖=0
    --> z : ‖y x‖ = 0
    · simp [u,z]
    --> z : ¬‖y x‖ = 0
    rw [show f x^2/‖y x‖=‖y x‖/(‖y x‖^2+0)*f x^2 by rw [add_zero]; /-> ⊢ f x ^ 2 / ‖y x‖ = ‖y x‖ / ‖y x‖ ^ 2 * f x ^ 2 -/ field_simp]
    --> ⊢ Tendsto (fun x_1 => u x_1 x) atTop (𝓝 (‖y x‖ / (‖y x‖ ^ 2 + 0) * f x ^ 2))
    exact (tendsto_const_nhds.div (tendsto_one_div_add_atTop_nhds_zero_nat.const_add _) (by positivity)).mul_const _
  have L : ∫⁻ x, ENNReal.ofReal (f x^2/‖y x‖) ≤ .ofReal ((K f i+a^2*∫ x, f x^2)/(2*a)) := by
    rw [lintegral_congr fun x => (ENNReal.tendsto_ofReal (T x)).liminf_eq.symm]
    --> ⊢ ∫⁻ (a : X n), liminf (fun a_1 => ENNReal.ofReal (u a_1 a)) atTop ≤ …
    refine (lintegral_liminf_le' fun m => (I m).aemeasurable.ennreal_ofReal).trans (liminf_le_of_frequently_le' (.of_forall fun m => ?_))
    --> m : ℕ
    --> ⊢ ∫⁻ (a : X n), ENNReal.ofReal (u m a) ≤ ENNReal.ofReal ((K f i + a ^ 2 * ∫ (x : X n), f x ^ 2) / (2 * a))
    rw [←ofReal_integral_eq_lintegral_ofReal (I m) (.of_forall fun x => by dsimp [u]; /-> x : X n  ⊢ 0 ≤ ‖y x‖ / (‖y x‖ ^ 2 + 1 / (↑m + 1)) * f x ^ 2 -/ positivity)]
    --> ⊢ ENNReal.ofReal (∫ (x : X n), u m x) ≤ ENNReal.ofReal ((K f i + a ^ 2 * ∫ (x : X n), f x ^ 2) / (2 * a))
    exact ENNReal.ofReal_le_ofReal ((le_div_iff₀' (by positivity)).2 (reg h hy ha (by positivity)))
  have P : 0 ≤ᵐ[volume] fun x => f x^2/‖y x‖ := .of_forall fun x => by dsimp; /-> x : X n  ⊢ 0 ≤ f x ^ 2 / ‖y x‖ -/ positivity
  have J : Integrable fun x => f x^2/‖y x‖ :=
    ⟨((h.s.continuous.pow 2).measurable.div c.norm.measurable).aestronglyMeasurable,(hasFiniteIntegral_iff_ofReal P).2 (L.trans_lt ENNReal.ofReal_lt_top)⟩
  rw [←ofReal_integral_eq_lintegral_ofReal J P] at L
  --> L : ENNReal.ofReal (∫ (x : X n), f x ^ 2 / ‖y x‖) ≤ …
  exact ⟨J,(ENNReal.ofReal_le_ofReal_iff (by unfold K; positivity)).1 L⟩
def U (l : List (ℝ×Space)) (p : Space) := (l.map fun n => n.1/‖p-n.2‖).sum
lemma nuc (h : G f) (i) {a : ℝ} (ha : 0<a) (l : List (ℝ×Space)) (p : ∀ z∈l, 0≤z.1) :
    Integrable (fun x => U l (x i)*f x^2) ∧ ∫ x, U l (x i)*f x^2 ≤ (l.map Prod.fst).sum*((K f i+a^2*∫ x, f x^2)/(2*a)) := by
  induction l with
  --> p : ∀ z ∈ [], 0 ≤ z.1
  --> ⊢ Integrable (fun x => U [] (x i) * f x ^ 2) volume ∧ ∫ (x : X n), U [] (x i) * f x ^ 2 ≤ (List.map Prod.fst []).sum * …
  | nil => simp [U]
  | cons z l H =>
    --> z : ℝ × Space
    --> H : (∀ z ∈ l, 0 ≤ z.1) → Integrable (fun x => U l (x i) * f x ^ 2) volume ∧ ∫ (x : X n), U l (x i) * f x ^ 2 ≤ (List.map Prod.fst l).sum * ((K f i + a ^ 2 * ∫ (x : X n), f x ^ 2) / (2 * a))
    --> p : ∀ z_1 ∈ z :: l, 0 ≤ z_1.1
    --> ⊢ Integrable (fun x => U (z :: l) (x i) * f x ^ 2) volume ∧ ∫ (x : X n), U (z :: l) (x i) * f x ^ 2 ≤ (List.map Prod.fst (z :: l)).sum * …
    obtain ⟨A,B⟩ := H fun z m => p z (by simp [m])
    --> A : Integrable (fun x => U l (x i) * f x ^ 2) volume
    --> B : ∫ (x : X n), U l (x i) * f x ^ 2 ≤ (List.map Prod.fst l).sum * ((K f i + a ^ 2 * ∫ (x : X n), f x ^ 2) / (2 * a))
    obtain ⟨C,D⟩ := hyd h (y1 i z.2) ha
    --> C : Integrable (fun x => f x ^ 2 / ‖x i - z.2‖) volume
    --> D : ∫ (x : X n), f x ^ 2 / ‖x i - z.2‖ ≤ (K f i + a ^ 2 * ∫ (x : X n), f x ^ 2) / (2 * a)
    have e (x : X n) : U (z::l) (x i)*f x^2=z.1*(f x^2/‖x i-z.2‖)+U l (x i)*f x^2 := by simp [U]; /-> ⊢ (z.1 / ‖x i - z.2‖ + (List.map (fun n => n.1 / ‖x i - n.2‖) l).sum) * f x ^ 2 = z.1 * (f x ^ 2 / ‖x i - z.2‖) + (List.map (fun n => n.1 / ‖x i - n.2‖) l).sum * f x ^ 2 -/ ring
    simp only [e,List.map_cons,List.sum_cons]
    --> ⊢ Integrable (fun x => z.1 * (f x ^ 2 / ‖x i - z.2‖) + U l (x i) * f x ^ 2) volume ∧ ∫ (x : X n), z.1 * (f x ^ 2 / ‖x i - z.2‖) + U l (x i) * f x ^ 2 ≤ (z.1 + (List.map Prod.fst l).sum) * …
    refine ⟨(C.const_mul _).add A,?_⟩
    --> ⊢ ∫ (x : X n), z.1 * (f x ^ 2 / ‖x i - z.2‖) + U l (x i) * f x ^ 2 ≤ (z.1 + (List.map Prod.fst l).sum) * ((K f i + a ^ 2 * ∫ (x : X n), f x ^ 2) / (2 * a))
    rw [integral_add (C.const_mul _) A,integral_const_mul]
    --> ⊢ (z.1 * ∫ (a : X n), f a ^ 2 / ‖a i - z.2‖) + ∫ (a : X n), U l (a i) * f a ^ 2 ≤ …
    have := p z (by simp)
    --> this : 0 ≤ z.1
    linear_combination B+z.1*D
lemma np : ∀ z∈nuclei, 0≤z.1 := by simp [nuclei]
def den (S : Particles n) (f : X n → ℝ) (x) := kinetic S.mass f x+S.potential x*f x^2
lemma esc (S : Particles n) (h : G f) (c : ℝ) : S.energy (fun x => c*f x)=c^2*S.energy f := by
  unfold Particles.energy kinetic
  --> ⊢ ∫ (x : Fin n → Space), ∑ i, ∑ k, (fderiv ℝ (fun x => c * f x) x) (Pi.single i (EuclideanSpace.single k 1)) ^ 2 / (2 * S.mass i) + S.potential x * (fun x => c * f x) x ^ 2 = c ^ 2 * ∫ (x : Fin n → Space), ∑ i, ∑ k, (fderiv ℝ f x) (Pi.single i (EuclideanSpace.single k 1)) ^ 2 / (2 * S.mass i) + S.potential x * f x ^ 2
  rw [←integral_const_mul]; congr 1; ext x
  --> x : Fin n → Space  ⊢ … = c ^ 2 * (… + S.potential x * f x ^ 2)
  rw [fderiv_const_mul (h.s.differentiable (by simp) x)]
  --> ⊢ ∑ i, ∑ k, (c • fderiv ℝ f x) … ^ 2 / (2 * S.mass i) + … = …
  simp [mul_pow,mul_div_assoc,←Finset.mul_sum]; /-> ⊢ c ^ 2 * ∑ i, ∑ i_1, (fderiv ℝ f x) (Pi.single i (EuclideanSpace.single i_1 1)) ^ 2 / (2 * S.mass i) + S.potential x * (c ^ 2 * f x ^ 2) = … -/ ring
lemma di (h : G f) (m q l b) : Integrable (den (moving n m q l b nuclei) f) := by
  refine Integrable.add (integrable_finset_sum _ fun i _ => integrable_finset_sum _ fun k _ => (h.d _).q.div_const _) ?_
  --> ⊢ Integrable (fun x => (moving n m q l b nuclei).potential x * f x ^ 2) volume
  simp only [moving,add_mul,Finset.sum_mul]
  --> ⊢ Integrable (fun x => ∑ x_1, (∑ i < x_1, q x_1 * q i / ‖x x_1 - x i‖ * f x ^ 2 + (List.map (fun n => q x_1 * n.1 / ‖x x_1 - n.2‖) nuclei).sum * f x ^ 2) + nuclearRepulsion nuclei * f x ^ 2) volume
  refine Integrable.add (integrable_finset_sum _ fun i _ => Integrable.add (integrable_finset_sum _ fun j hj => ?_) ?_) (h.q.const_mul _)
  --> i : Fin n;  x✝ : i ∈ Finset.univ;  j : Fin n;  hj : j ∈ Finset.Iio i
  --> ⊢ Integrable (fun x => q i * q j / ‖x i - x j‖ * f x ^ 2) volume
  · exact ((hyd h (y2 (Finset.mem_Iio.1 hj).ne) one_pos).1.const_mul (q i*q j)).congr (.of_forall fun x => by ring)
  --> i : Fin n;  x✝ : i ∈ Finset.univ
  --> ⊢ Integrable (fun x => (List.map (fun n => q i * n.1 / ‖x i - n.2‖) nuclei).sum * f x ^ 2) volume
  · simpa only [U,mul_div_assoc,List.sum_map_mul_left,mul_assoc] using (nuc h i one_pos _ np).1.const_mul (q i)
end
abbrev M := molecule 12 6 nuclei
abbrev la := Fin.last 12
def sn (p : Space) (x : X 12) : X 13 := Fin.snoc x p
@[simp] lemma s1 (p x) (i : Fin 12) : sn p x i.castSucc=x i := by simp [sn]
@[simp] lemma s2 (p x) : sn p x la=p := rfl
def eqv : Space × X 12 ≃ᵐ X 13 := (MeasurableEquiv.piFinSuccAbove (fun _ => Space) la).symm
lemma ev (z) : eqv z=sn z.1 z.2 := Fin.insertNth_last' _ _
lemma mp : MeasurePreserving eqv (volume.prod volume) volume := (volume_preserving_piFinSuccAbove (fun _ => Space) la).symm
lemma sp (g : Space → ℝ) (f : X 12 → ℝ) : ∫ x : X 13, (g (x la)*f (fun i => x i.castSucc))^2=(∫ p, g p^2)*∫ x, f x^2 := by
  rw [←mp.integral_comp',←integral_prod_mul]; /-> ⊢ ∫ (x : Space × X 12), (g (eqv x la) * f fun i => eqv x i.castSucc) ^ 2 ∂volume.prod volume = ∫ (z : Space × X 12), g z.1 ^ 2 * f z.2 ^ 2 ∂volume.prod volume -/ simp only [ev,s1,s2,mul_pow]
lemma sl {f} (h : G f) (p) : G fun x => f (sn p x) := by
  constructor
  --> ⊢ ContDiff ℝ ↑⊤ fun x => f (sn p x)
  · refine h.s.comp (contDiff_pi.2 fun i => ?_)
    --> i : Fin 13  ⊢ ContDiff ℝ ↑⊤ fun x => sn p x i
    induction i using Fin.lastCases <;> simp only [s1,s2] <;> fun_prop
  --> ⊢ HasCompactSupport fun x => f (sn p x)
  · refine HasCompactSupport.intro (IsCompact.image h.c (f:=fun (x:X 13) (i:Fin 12) => x i.castSucc) (by fun_prop)) fun x hx => ?_
    --> x : X 12;  hx : x ∉ (fun x i => x i.castSucc) '' tsupport f  ⊢ f (sn p x) = 0
    by_contra z
    --> z : ¬f (sn p x) = 0  ⊢ False
    exact hx ⟨sn p x,subset_tsupport _ z,by simp⟩
lemma dd {E : Type} [NormedAddCommGroup E] [NormedSpace ℝ E] {f : X 13 → ℝ} {g : E → ℝ} (h : G f) (s : ContDiff ℝ (⊤:ℕ∞) g) {x v y w}
    (e : ∀ t:ℝ, f (x+t • v)=g (y+t • w)) : fderiv ℝ f x v=fderiv ℝ g y w := by
  rw [←(h.s.differentiable (by simp) x).lineDeriv_eq_fderiv,←(s.differentiable (by simp) y).lineDeriv_eq_fderiv]
  --> ⊢ lineDeriv ℝ f x v = lineDeriv ℝ g y w
  simp only [lineDeriv,e]
lemma nl (i : Fin 12) : i.castSucc≠la := Fin.castSucc_ne_last i
def ch : Fin 13 → ℝ := ![-1,-1,-1,-1,-1,-1,-1,-1,-1,-1,-1,-1,1]
def lb : Fin 13 → ℕ := ![0,0,0,0,0,0,1,1,1,1,1,1,2]
lemma pot (p x) : particles.potential (sn p x)=M.potential x+U nuclei p-∑ j, 1/‖p-x j‖ := by
  have a (i : Fin 12) : ch i.castSucc= -1 := by fin_cases i <;> rfl
  have b : ch (Fin.last 12)=1 := rfl
  change (moving 13 0 ch lb [] nuclei).potential _=_
  --> ⊢ (moving 13 0 ch lb [] nuclei).potential (sn p x) = M.potential x + U nuclei p - ∑ j, 1 / ‖p - x j‖
  simp only [moving]
  --> ⊢ ∑ i, (∑ j < i, ch i * ch j / ‖sn p x i - sn p x j‖ + (List.map (fun n => ch i * n.1 / ‖sn p x i - n.2‖) nuclei).sum) + nuclearRepulsion nuclei = …
  rw [Fin.sum_univ_castSucc,Fin.Iio_last_eq_map]
  --> ⊢ ∑ i, (∑ j < i.castSucc, ch i.castSucc * ch j / ‖sn p x i.castSucc - sn p x j‖ + (List.map (fun n => ch i.castSucc * n.1 / ‖sn p x i.castSucc - n.2‖) nuclei).sum) + (∑ j ∈ Finset.map Fin.castSuccEmb Finset.univ, ch (Fin.last 12) * ch j / ‖sn p x (Fin.last 12) - sn p x j‖ + (List.map (fun n => ch (Fin.last 12) * n.1 / ‖sn p x (Fin.last 12) - n.2‖) nuclei).sum) + nuclearRepulsion nuclei = …
  simp only [←Fin.map_castSuccEmb_Iio,Finset.sum_map,Fin.coe_castSuccEmb,a,b,s1,s2,mul_div_assoc,List.sum_map_mul_left]
  --> ⊢ ∑ x_1, (∑ x_2 < x_1, -1 * (-1 / ‖x x_1 - x x_2‖) + -1 * (List.map (fun b => b.1 / ‖x x_1 - b.2‖) nuclei).sum) + (∑ x_1, 1 * (-1 / ‖p - x x_1‖) + 1 * (List.map (fun b => b.1 / ‖p - b.2‖) nuclei).sum) + nuclearRepulsion nuclei = …
  simp [molecule,coulomb,U,neg_div,Finset.sum_add_distrib]; /-> ⊢ ∑ x_1, ∑ x_2 < x_1, ‖x x_1 - x x_2‖⁻¹ + -∑ x_1, … + (-∑ x_1, ‖p - x x_1‖⁻¹ + …) + nuclearRepulsion nuclei = ∑ x_1, ∑ x_2 < x_1, ‖x x_1 - x x_2‖⁻¹ - ∑ x_1, (List.map (fun n => n.1 / ‖x x_1 - n.2‖) nuclei).sum + nuclearRepulsion nuclei + (List.map (fun b => b.1 / ‖p - b.2‖) nuclei).sum - ∑ x_1, ‖p - x x_1‖⁻¹ -/ ring
lemma dec {f} (h : G f) : Integrable (fun p => M.energy fun x => f (sn p x)) ∧
    (∫ p, M.energy fun x => f (sn p x))=particles.energy f-K f la/2-(∫ x, U nuclei (x la)*f x^2)+∑ j:Fin 12, ∫ x, f x^2/‖x la-x j.castSucc‖ := by
  have A : Integrable (den particles f) := di h _ _ _ _
  have b (k) (_ : k∈Finset.univ) := (h.d (Pi.single la (ee k))).q
  --> b : ∀ k ∈ Finset.univ, Integrable (fun x => (fderiv ℝ f x) (Pi.single la (ee k)) ^ 2) volume
  have B := (integrable_finset_sum _ b).div_const 2
  --> B : Integrable (fun x => (∑ i, (fderiv ℝ f x) (Pi.single la (ee i)) ^ 2) / 2) volume
  have C := (nuc h la one_pos _ np).1
  --> C : Integrable (fun x => U nuclei (x la) * f x ^ 2) volume
  have d (j) (_ : j∈Finset.univ) := (hyd h (y2 (nl j)) one_pos).1
  --> d : ∀ j ∈ Finset.univ, Integrable (fun x => f x ^ 2 / ‖x la - x j.castSucc‖) volume
  have D := integrable_finset_sum _ d
  --> D : Integrable (fun a => ∑ i, f a ^ 2 / ‖a la - a i.castSucc‖) volume
  let w (x : X 13) := den particles f x-(∑ k, fderiv ℝ f x (Pi.single la (ee k))^2)/2-U nuclei (x la)*f x^2+∑ j:Fin 12, f x^2/‖x la-x j.castSucc‖
  have W : Integrable w := ((A.sub B).sub C).add D
  have I : Integrable (fun z => w (eqv z)) (volume.prod volume) := mp.integrable_comp_of_integrable W
  have e (p) : M.energy (fun x => f (sn p x))=∫ x, w (eqv (p,x)) := by
    refine integral_congr_ae (.of_forall fun x => ?_)
    --> x : Fin 12 → Space
    --> ⊢ (fun x => kinetic M.mass (fun x => f (sn p x)) x + M.potential x * (fun x => f (sn p x)) x ^ 2) x = (fun x => w (eqv (p, x))) x
    have m (i) : particles.mass i=1 := by fin_cases i <;> rfl
    have m' (i) : M.mass i=1 := rfl
    have r (i : Fin 12) (v : Space) : fderiv ℝ f (sn p x) (Pi.single i.castSucc v)=fderiv ℝ (fun x => f (sn p x)) x (Pi.single i v) := by
      refine dd h (sl h p).s fun t => congrArg f (funext fun j => ?_)
      --> t : ℝ;  j : Fin 13  ⊢ (sn p x + t • Pi.single i.castSucc v) j = sn p (x + t • Pi.single i v) j
      induction j using Fin.lastCases <;> simp only [Pi.add_apply,Pi.smul_apply,s1,s2,Pi.single_apply,Fin.castSucc_inj,(Fin.castSucc_ne_last i).symm,if_false,smul_zero,add_zero]
    simp only [w,ev,den,kinetic,pot,m,m',s1,s2]
    rw [Fin.sum_univ_castSucc (n:=12)]
    simp only [r,div_eq_mul_inv,←Finset.sum_mul,←Finset.mul_sum,la,ee]; ring
  simp only [e]
  --> ⊢ Integrable (fun p => ∫ (x : X 12), w (eqv (p, x))) volume ∧ ∫ (p : Space) (x : X 12), w (eqv (p, x)) = …
  refine ⟨I.integral_prod_left,?_⟩
  --> ⊢ ∫ (p : Space) (x : X 12), w (eqv (p, x)) = (particles.energy f - K f la / 2 - ∫ (x : X 13), U nuclei (x la) * f x ^ 2) + ∑ j, ∫ (x : X 13), f x ^ 2 / ‖x la - x j.castSucc‖
  rw [←integral_prod _ I,mp.integral_comp']
  --> ⊢ ∫ (y : X 13), w y = …
  refine (integral_add' ((A.sub B).sub C) D).trans ?_
  --> ⊢ (∫ (a : Fin 13 → Space), ((den particles f - fun x => (∑ i, (fderiv ℝ f x) (Pi.single la (ee i)) ^ 2) / 2) - fun x => U nuclei (x la) * f x ^ 2) a) + ∫ (a : Fin 13 → Space), ∑ i, f a ^ 2 / ‖a la - a i.castSucc‖ = …
  rw [integral_sub' (A.sub B) C,integral_sub' A B,integral_div,integral_finset_sum _ b,integral_finset_sum _ d]; /-> ⊢ ((∫ (a : Fin 13 → Space), den particles f a) - (∑ i, ∫ (a : X 13), (fderiv ℝ f a) (Pi.single la (ee i)) ^ 2) / 2 - ∫ (a : Fin 13 → Space), U nuclei (a la) * f a ^ 2) + ∑ i, ∫ (a : X 13), f a ^ 2 / ‖a la - a i.castSucc‖ = … -/ rfl
lemma lbs : ∀ i j : Fin 12, lb i.castSucc=lb j.castSucc ↔ (i.val<6 ↔ j.val<6) := by decide
lemma lbn : ∀ i j, i≠j → lb i=lb j → i≠la := by decide
lemma sw (i j k : Fin 12) : Equiv.swap i.castSucc j.castSucc k.castSucc=(Equiv.swap i j k).castSucc := (Fin.castSucc_injective _).swap_apply _ _ _
lemma low {m : ℝ} (H : ∀ g, M.IsState g → m≤M.energy g) {f} (s : particles.IsState f) : m-72≤particles.energy f := by
  obtain ⟨a,b,c,N⟩ := s
  --> a : ContDiff ℝ (↑⊤) f;  b : HasCompactSupport f;  c : particles.Allowed f
  --> N : ∫ (x : Fin 13 → Space), f x ^ 2 = 1
  have h : G f := ⟨a,b⟩
  have L (p) : m*(∫ x, f (sn p x)^2)≤M.energy fun x => f (sn p x) := by
    have g := sl h p
    --> g : G fun x => f (sn p x)
    obtain z|z := (show 0≤∫ x, f (sn p x)^2 by positivity).eq_or_lt
    --> z : 0 = ∫ (x : X 12), f (sn p x) ^ 2
    · have e := (integral_eq_zero_iff_of_nonneg (fun x => sq_nonneg _) g.q).1 z.symm
      --> e : (fun x => f (sn p x) ^ 2) =ᵐ[volume] 0
      have e := (Continuous.ae_eq_iff_eq volume (g.s.continuous.pow 2) (continuous_const (y:=(0:ℝ)))).1 e
      --> e : (fun x => f (sn p x)) ^ 2 = fun x => 0
      have e (x) : f (sn p x)=0 := by simpa using congrFun e x
      simp [e,Particles.energy,kinetic]
    --> z : 0 < ∫ (x : X 12), f (sn p x) ^ 2
    have t := H (fun x => (√(∫ x, f (sn p x)^2))⁻¹*f (sn p x)) ⟨contDiff_const.mul g.s,g.c.mul_left,fun i j n l x => by
      --> i j : Fin 12;  n : i ≠ j;  l : ↑i < 6 ↔ ↑j < 6;  x : Fin 12 → Space
      --> ⊢ (fun x => (√(∫ (x : X 12), f (sn p x) ^ 2))⁻¹ * f (sn p x)) (x ∘ ⇑(Equiv.swap i j)) = -(fun x => (√(∫ (x : X 12), f (sn p x) ^ 2))⁻¹ * f (sn p x)) x
      have e : sn p (x∘Equiv.swap i j)=sn p x∘Equiv.swap i.castSucc j.castSucc := by
        funext k
        --> k : Fin 13  ⊢ sn p (x ∘ ⇑(Equiv.swap i j)) k = (sn p x ∘ ⇑(Equiv.swap i.castSucc j.castSucc)) k
        induction k using Fin.lastCases <;> simp only [Function.comp,sw,s1,s2,Equiv.swap_apply_of_ne_of_ne (nl i).symm (nl j).symm]
      simp [e,c i.castSucc j.castSucc (by simpa using n) ((lbs i j).2 l)],by
      --> ⊢ ∫ (x : Fin 12 → Space), (fun x => (√(∫ (x : X 12), f (sn p x) ^ 2))⁻¹ * f (sn p x)) x ^ 2 = 1
      simp only [mul_pow,integral_const_mul,inv_pow,Real.sq_sqrt z.le,inv_mul_cancel₀ z.ne']⟩
    --> t : m ≤ M.energy fun x => (√(∫ (x : X 12), f (sn p x) ^ 2))⁻¹ * f (sn p x)
    rwa [esc M g,inv_pow,Real.sq_sqrt z.le,le_inv_mul_iff₀ z,mul_comm] at t
  have I : Integrable (fun z => f (eqv z)^2) (volume.prod volume) := mp.integrable_comp_of_integrable h.q
  have N' := N
  --> N' : ∫ (x : Fin 13 → Space), f x ^ 2 = 1
  rw [←mp.integral_comp',integral_prod _ I] at N'
  --> N' : ∫ (x : Space) (y : X 12), f (eqv (x, y)) ^ 2 = 1
  have J := I.integral_prod_left
  --> J : Integrable (fun x => ∫ (y : X 12), f (eqv (x, y)) ^ 2) volume
  simp only [ev] at J N'
  --> J : Integrable (fun x => ∫ (y : X 12), f (sn x y) ^ 2) volume
  --> N' : ∫ (x : Space) (y : X 12), f (sn x y) ^ 2 = 1
  have A := integral_mono (J.const_mul m) (dec h).1 L
  --> A : ∫ (x : Space), m * ∫ (y : X 12), f (sn x y) ^ 2 ≤ ∫ (x : Space), M.energy fun x_1 => f (sn x x_1)
  rw [integral_const_mul,N',(dec h).2] at A
  --> A : m * 1 ≤ (particles.energy f - K f la / 2 - ∫ (x : X 13), U nuclei (x la) * f x ^ 2) + ∑ j, ∫ (x : X 13), f x ^ 2 / ‖x la - x j.castSucc‖
  have B := Finset.sum_le_sum (s:=.univ) fun j _ => (hyd h (y2 (nl j)) (a:=12) (by norm_num)).2
  --> B : ∑ i, ∫ (x : X 13), f x ^ 2 / ‖x la - x i.castSucc‖ ≤ ∑ i, (K f la + 12 ^ 2 * ∫ (x : X 13), f x ^ 2) / (2 * 12)
  simp only [N,Finset.sum_const,Finset.card_fin,nsmul_eq_mul,Nat.cast_ofNat] at B
  --> B : ∑ i, ∫ (x : X 13), f x ^ 2 / ‖x la - x i.castSucc‖ ≤ 12 * ((K f la + 12 ^ 2 * 1) / (2 * 12))
  have C : 0≤∫ x, U nuclei (x la)*f x^2 := integral_nonneg fun x => by simp [U,nuclei]; /-> x : Fin 13 → Space  ⊢ 0 ≤ (4 / ‖x la - !₂[0, 0, -1.468]‖ + (3 / ‖x la - !₂[2.898, 0, 1.754]‖ + (3 / ‖x la - !₂[-2.898, 0, 1.754]‖ + (‖x la - !₂[2.465, 0, -2.326]‖⁻¹ + ‖x la - !₂[-2.465, 0, -2.326]‖⁻¹)))) * f x ^ 2 -/ positivity
  linarith
lemma flat {e : ℝ} (he : 0<e) : ∃ g : Space → ℝ, ContDiff ℝ (⊤:ℕ∞) g ∧ HasCompactSupport g ∧ ∫ p, g p^2=1 ∧ ∑ k, ∫ p, fderiv ℝ g p (ee k)^2≤e := by
  let b : ContDiffBump (0:Space) := ⟨1,2,one_pos,one_lt_two⟩
  have s : ContDiff ℝ (⊤:ℕ∞) b := b.contDiff
  have P : 0<∫ p, b p^2 := by
    simp only [sq]
    --> ⊢ 0 < ∫ (p : Space), ↑b p * ↑b p
    exact Continuous.integral_pos_of_hasCompactSupport_nonneg_nonzero (x:=0) (s.continuous.mul s.continuous) b.hasCompactSupport.mul_left (fun x => mul_self_nonneg _) (by simp [b.one_of_mem_closedBall (Metric.mem_closedBall_self b.rIn_pos.le)])
  obtain ⟨t,tp,T⟩ := exists_pos_mul_lt he ((∑ k, ∫ p, fderiv ℝ b p (ee k)^2)/∫ p, b p^2)
  --> t : ℝ;  tp : 0 < t
  --> T : ((∑ k, ∫ (p : Space), (fderiv ℝ (↑b) p) (ee k) ^ 2) / ∫ (p : Space), ↑b p ^ 2) * t < e
  obtain ⟨r,rp,rfl⟩ : ∃ r:ℝ, 0<r ∧ r^2=t := ⟨√t,by positivity,Real.sq_sqrt tp.le⟩
  obtain ⟨c,C⟩ : ∃ c:ℝ, c^2=r^3/∫ p, b p^2 := ⟨_,Real.sq_sqrt (by positivity)⟩
  have S (u : Space → ℝ) : ∫ p, u (r • p)^2=(r^3)⁻¹*∫ p, u p^2 := by
    simpa [abs_of_pos rp] using Measure.integral_comp_smul volume (fun p => u p^2) r
  have s' : ContDiff ℝ (⊤:ℕ∞) fun p : Space => b (r • p) := s.comp (by fun_prop)
  refine ⟨fun p => c*b (r • p),contDiff_const.mul s',(b.hasCompactSupport.comp_smul rp.ne').mul_left,?_,le_trans (le_of_eq ?_) T.le⟩
  --> ⊢ ∫ (p : Space), (fun p => c * ↑b (r • p)) p ^ 2 = 1
  · simp only [mul_pow,integral_const_mul,S b,C]; /-> ⊢ (r ^ 3 / ∫ (p : Space), ↑b p ^ 2) * ((r ^ 3)⁻¹ * ∫ (p : Space), ↑b p ^ 2) = 1 -/ field_simp
  --> ⊢ ∑ k, ∫ (p : Space), (fderiv ℝ (fun p => c * ↑b (r • p)) p) (ee k) ^ 2 = ((∑ k, ∫ (p : Space), (fderiv ℝ (↑b) p) (ee k) ^ 2) / ∫ (p : Space), ↑b p ^ 2) * r ^ 2
  · simp only [fderiv_const_mul (s'.differentiable (by simp) _),fderiv_comp_smul,ContinuousLinearMap.smul_apply,smul_eq_mul,mul_pow,integral_const_mul,fun k => S (fun p => fderiv ℝ b p (ee k)),C,←Finset.mul_sum]
    --> ⊢ (r ^ 3 / ∫ (p : Space), ↑b p ^ 2) * (r ^ 2 * ((r ^ 3)⁻¹ * ∑ i, ∫ (p : Space), (fderiv ℝ (↑b) p) (ee i) ^ 2)) = ((∑ i, ∫ (p : Space), (fderiv ℝ (↑b) p) (ee i) ^ 2) / ∫ (p : Space), ↑b p ^ 2) * r ^ 2
    field_simp
lemma upp {f} (s : M.IsState f) {a : ℝ} (ha : 0<a) : ∃ F, particles.IsState F ∧ particles.energy F≤M.energy f+a^2/2+12*a := by
  obtain ⟨g,gs,gc,gn,gk⟩ := flat (pow_pos ha 2)
  --> g : Space → ℝ;  gs : ContDiff ℝ (↑⊤) g;  gc : HasCompactSupport g;  gn : ∫ (p : Space), g p ^ 2 = 1
  --> gk : ∑ k, ∫ (p : Space), (fderiv ℝ g p) (ee k) ^ 2 ≤ a ^ 2
  obtain ⟨fs,fc,fa,fn⟩ := s
  --> fs : ContDiff ℝ (↑⊤) f;  fc : HasCompactSupport f;  fa : M.Allowed f
  --> fn : ∫ (x : Fin 12 → Space), f x ^ 2 = 1
  let F (x : X 13) := g (x la)*f (fun i => x i.castSucc)
  have h : G F := by
    refine ⟨(gs.comp (by fun_prop)).mul (fs.comp (by fun_prop)),HasCompactSupport.intro ((IsCompact.prod gc fc).image (f:=fun z => sn z.1 z.2) (continuous_pi fun i => ?_)) fun x hx => ?_⟩
    --> i : Fin 13  ⊢ Continuous fun a => sn a.1 a.2 i
    · induction i using Fin.lastCases <;> simp only [s1,s2] <;> fun_prop
    --> x : X 13;  hx : x ∉ (fun z => sn z.1 z.2) '' tsupport g ×ˢ tsupport f  ⊢ F x = 0
    · by_contra z
      --> z : ¬F x = 0  ⊢ False
      exact hx ⟨(x la,fun i => x i.castSucc),⟨subset_tsupport _ (left_ne_zero_of_mul z),subset_tsupport _ (right_ne_zero_of_mul z)⟩,Fin.snoc_init_self x⟩
  have N : ∫ x, F x^2=1 := by rw [sp g f,gn,fn,one_mul]
  refine ⟨F,⟨h.s,h.c,fun i j n l x => ?_,N⟩,?_⟩
  --> i j : Fin 13;  n : i ≠ j
  --> l : ![0, 0, 0, 0, 0, 0, 1, 1, 1, 1, 1, 1, 2] i = ![0, 0, 0, 0, 0, 0, 1, 1, 1, 1, 1, 1, 2] j
  --> x : Fin 13 → Space
  --> ⊢ F (x ∘ ⇑(Equiv.swap i j)) = if ![0, 0, 0, 0, 0, 0, 1, 1, 1, 1, 1, 1, 2] i ∈ [] then F x else -F x
  · obtain ⟨u,rfl⟩ := Fin.exists_castSucc_eq.2 (lbn i j n l)
    --> u : Fin 12;  n : u.castSucc ≠ j
    --> l : ![0, 0, 0, 0, 0, 0, 1, 1, 1, 1, 1, 1, 2] u.castSucc = ![0, 0, 0, 0, 0, 0, 1, 1, 1, 1, 1, 1, 2] j
    --> ⊢ F (x ∘ ⇑(Equiv.swap u.castSucc j)) = if … u.castSucc ∈ [] then F x else -F x
    obtain ⟨v,rfl⟩ := Fin.exists_castSucc_eq.2 (lbn j _ n.symm l.symm)
    --> v : Fin 12;  n : u.castSucc ≠ v.castSucc
    --> l : ![0, 0, 0, 0, 0, 0, 1, 1, 1, 1, 1, 1, 2] u.castSucc = ![0, 0, 0, 0, 0, 0, 1, 1, 1, 1, 1, 1, 2] v.castSucc
    --> ⊢ F (x ∘ ⇑(Equiv.swap u.castSucc v.castSucc)) = …
    have := fa u v (by simpa using n) ((lbs u v).1 l) fun i => x i.castSucc
    --> this : f ((fun i => x i.castSucc) ∘ ⇑(Equiv.swap u v)) = -f fun i => x i.castSucc
    simp only [Function.comp_def] at this
    --> this : (f fun x_1 => x ((Equiv.swap u v) x_1).castSucc) = -f fun i => x i.castSucc
    simp only [F,Function.comp,sw,this,Equiv.swap_apply_of_ne_of_ne (nl u).symm (nl v).symm]; /-> ⊢ (g (x la) * -f fun i => x i.castSucc) = if … then g (x la) * f fun i => x i.castSucc else -(g (x la) * f fun i => x i.castSucc) -/ simp
  --> ⊢ particles.energy F ≤ M.energy f + a ^ 2 / 2 + 12 * a
  have d (x : X 13) (v : Space) : fderiv ℝ F x (Pi.single la v)=fderiv ℝ g (x la) v*f (fun i => x i.castSucc) := by
    rw [dd h (gs.mul (contDiff_const (c:=f fun i => x i.castSucc))) (y:=x la) (w:=v) (fun t => by
      --> t : ℝ  ⊢ F (x + t • Pi.single la v) = g (x la + t • v) * f fun i => x i.castSucc
      simp only [F,Pi.add_apply,Pi.smul_apply,Pi.single_eq_same,Pi.single_eq_of_ne (nl _),smul_zero,add_zero]),fderiv_mul_const (gs.differentiable (by simp) _)]
    --> ⊢ ((f fun i => x i.castSucc) • fderiv ℝ g (x la)) v = (fderiv ℝ g (x la)) v * f fun i => x i.castSucc
    simp [mul_comm]
  have k : K F la≤a^2 := by simpa only [K,d,fun k => sp (fun p => fderiv ℝ g p (ee k)) f,fn,mul_one] using gk
  have A := (dec h).2
  --> A : (∫ (p : Space), M.energy fun x => F (sn p x)) = (particles.energy F - K F la / 2 - ∫ (x : X 13), U nuclei (x la) * F x ^ 2) + ∑ j, ∫ (x : X 13), F x ^ 2 / ‖x la - x j.castSucc‖
  have e (p) : M.energy (fun x => F (sn p x))=g p^2*M.energy f := by simp only [F,s1,s2]; /-> ⊢ (M.energy fun x => g p * f fun i => x i) = g p ^ 2 * M.energy f -/ exact esc M ⟨fs,fc⟩ _
  simp only [e,integral_mul_const,gn] at A
  --> A : 1 * M.energy f = …
  have B := (nuc h la ha _ np).2
  --> B : ∫ (x : X 13), U nuclei (x la) * F x ^ 2 ≤ (List.map Prod.fst nuclei).sum * ((K F la + a ^ 2 * ∫ (x : X 13), F x ^ 2) / (2 * a))
  rw [N,show (nuclei.map Prod.fst).sum=12 by norm_num [nuclei]] at B
  --> B : ∫ (x : X 13), U nuclei (x la) * F x ^ 2 ≤ 12 * ((K F la + a ^ 2 * 1) / (2 * a))
  have C : (K F la+a^2*1)/(2*a)≤a := by rw [div_le_iff₀ (by positivity)]; /-> ⊢ K F la + a ^ 2 * 1 ≤ a * (2 * a) -/ linarith
  have D : 0≤∑ j:Fin 12, ∫ x, F x^2/‖x la-x j.castSucc‖ := by positivity
  linarith
lemma infs {A B : Set ℝ} (l : ∀ m∈lowerBounds A, m-72∈lowerBounds B) (u : lowerBounds B⊆lowerBounds A) : 0≤ sInf A-sInf B ∧ sInf A-sInf B≤72 := by
  obtain rfl|a := A.eq_empty_or_nonempty <;> obtain rfl|b := B.eq_empty_or_nonempty
  --> l : ∀ m ∈ lowerBounds ∅, m - 72 ∈ lowerBounds ∅;  u : lowerBounds ∅ ⊆ lowerBounds ∅
  --> ⊢ 0 ≤ sInf ∅ - sInf ∅ ∧ sInf ∅ - sInf ∅ ≤ 72
  · simp
  --> l : ∀ m ∈ lowerBounds ∅, m - 72 ∈ lowerBounds B;  u : lowerBounds B ⊆ lowerBounds ∅;  b : B.Nonempty
  --> ⊢ 0 ≤ sInf ∅ - sInf B ∧ sInf ∅ - sInf B ≤ 72
  · obtain ⟨x,h⟩ := b; have := l (x+73) (by simp) h; /-> x : ℝ;  h : x ∈ B;  this : x + 73 - 72 ≤ x -/ linarith
  --> a : A.Nonempty;  l : ∀ m ∈ lowerBounds A, m - 72 ∈ lowerBounds ∅;  u : lowerBounds ∅ ⊆ lowerBounds A
  --> ⊢ 0 ≤ sInf A - sInf ∅ ∧ sInf A - sInf ∅ ≤ 72
  · obtain ⟨x,h⟩ := a; have := @u (x+1) (by simp) x h; /-> x : ℝ;  h : x ∈ A;  this : x + 1 ≤ x -/ linarith
  --> a : A.Nonempty;  b : B.Nonempty
  by_cases h : BddBelow A
  --> h : BddBelow A
  · have p := l _ (isGLB_csInf a h).1
    --> p : sInf A - 72 ∈ lowerBounds B
    have := le_csInf b p
    --> this : sInf A - 72 ≤ sInf B
    have := le_csInf a (u (isGLB_csInf b ⟨_,p⟩).1)
    --> this : sInf B ≤ sInf A
    constructor <;> linarith
  --> h : ¬BddBelow A
  · rw [Real.sInf_of_not_bddBelow h,Real.sInf_of_not_bddBelow fun ⟨x,p⟩ => h ⟨x,u p⟩]; /-> ⊢ 0 ≤ 0 - 0 ∧ 0 - 0 ≤ 72 -/ simp
lemma res : 0≤quantity ∧ quantity≤72 := by
  apply infs
  · rintro m h _ ⟨f,s,rfl⟩; exact low (fun g t => h ⟨g,t,rfl⟩) s
  · rintro m h _ ⟨f,s,rfl⟩
    refine le_of_forall_pos_le_add fun e he => ?_
    obtain ⟨a,p,q⟩ := exists_between (show 0 < min 1 (e/13) by positivity)
    obtain ⟨F,t,b⟩ := upp s p
    have := h ⟨F,t,rfl⟩
    rw [lt_min_iff] at q
    nlinarith [q.1,q.2]
end
theorem main : Facts → Claim (0.0) ∧ ¬Claim (72.000000001) :=
  fun _ => by unfold Claim; /-> ⊢ 0.0 ≤ quantity ∧ ¬72.000000001 ≤ quantity -/ constructor <;> linarith [res.1,res.2]
```
